# Confined CHHe₂⁵⁺: bounds proved in Lean

## Problem

I want rigorous lower and upper bounds on the ground-state energy of CHHe₂⁵⁺ in a planar arrangement under confinement, in hartree. A hard wall, on which the wave function vanishes, keeps the electrons inside an ellipsoid about the origin, with semi-axes of 1.3, 5.3 and 0.8 bohr along x, y and z. Otherwise the Hamiltonian is the nonrelativistic Coulomb one, with fixed point nuclei, and the energy includes their repulsion. The Lean file below gives their positions in bohr.

## Result

The exact value is between -55.615 and -17.128. The bounds differ by 69% of the size of the lower one.

## The claim in Lean 4

```lean
import Mathlib

open MeasureTheory

abbrev Space := EuclideanSpace ℝ (Fin 3)

/-- `N` quantum particles: their masses, their potential energy, and a condition on their wave function. -/
structure Particles (N : ℕ) where
  mass : Fin N → ℝ
  potential : (Fin N → Space) → ℝ
  Allowed : ((Fin N → Space) → ℝ) → Prop

def Particles.IsState {N : ℕ} (S : Particles N) (ψ : (Fin N → Space) → ℝ) : Prop :=
  ContDiff ℝ (⊤ : ℕ∞) ψ ∧ HasCompactSupport ψ ∧ S.Allowed ψ ∧ ∫ x, ψ x ^ 2 = 1

noncomputable def kinetic {N : ℕ} (mass : Fin N → ℝ) (ψ : (Fin N → Space) → ℝ)
    (x : Fin N → Space) : ℝ :=
  ∑ i, ∑ k, fderiv ℝ ψ x (Pi.single i (EuclideanSpace.single k 1)) ^ 2 / (2 * mass i)

noncomputable def Particles.energy {N : ℕ} (S : Particles N) (ψ : (Fin N → Space) → ℝ) : ℝ :=
  ∫ x, (kinetic S.mass ψ x + S.potential x * ψ x ^ 2)

noncomputable def Particles.groundEnergy {N : ℕ} (S : Particles N) : ℝ :=
  sInf (S.energy '' {ψ | S.IsState ψ})

/-- The Pauli principle for electrons, of which the first `up` have spin up and the rest spin down. -/
def Pauli {N : ℕ} (up : ℕ) (ψ : (Fin N → Space) → ℝ) : Prop :=
  ∀ i j : Fin N, i ≠ j → (i.val < up ↔ j.val < up) → ∀ x, ψ (x ∘ Equiv.swap i j) = -ψ x

/-- The Coulomb energy of electrons at `x`, among nuclei given as (charge, position). -/
noncomputable def coulomb {N : ℕ} (nuclei : List (ℝ × Space)) (x : Fin N → Space) : ℝ :=
  ∑ i, ((∑ j ∈ Finset.Iio i, 1 / ‖x i - x j‖) - (nuclei.map fun n => n.1 / ‖x i - n.2‖).sum)

/-- The Coulomb repulsion of the nuclei, with each pair counted once. -/
noncomputable def nuclearRepulsion : List (ℝ × Space) → ℝ
  | [] => 0
  | n :: rest => (rest.map fun m => n.1 * m.1 / ‖n.2 - m.2‖).sum + nuclearRepulsion rest

/-- `N` electrons, `up` of them with spin up, among fixed nuclei. -/
noncomputable def molecule (N up : ℕ) (nuclei : List (ℝ × Space)) : Particles N where
  mass _ := 1
  potential x := coulomb nuclei x + nuclearRepulsion nuclei
  Allowed := Pauli up

/-- The same particles, with a further condition on their wave function. -/
def Particles.restrict {N : ℕ} (S : Particles N) (P : ((Fin N → Space) → ℝ) → Prop) : Particles N :=
  { S with Allowed := fun ψ => S.Allowed ψ ∧ P ψ }

/-- The same particles, with `V` added to their potential energy. -/
def Particles.perturb {N : ℕ} (S : Particles N) (V : (Fin N → Space) → ℝ) : Particles N :=
  { S with potential := fun x => S.potential x + V x }

/-- The energy levels, by the min-max principle. They are counted from 0, with multiplicity. -/
noncomputable def Particles.level {N : ℕ} (S : Particles N) (k : ℕ) : ℝ :=
  sInf {E | ∃ ψ : Fin (k + 1) → (Fin N → Space) → ℝ, ∀ c : Fin (k + 1) → ℝ, ∑ a, c a ^ 2 = 1 →
    S.IsState (∑ a, c a • ψ a) ∧ S.energy (∑ a, c a • ψ a) ≤ E}

noncomputable def mean {N : ℕ} (f ψ : (Fin N → Space) → ℝ) : ℝ :=
  ∫ x, f x * ψ x ^ 2

/-- The value of `A` in the ground state, or its least value if there are several: the lower limit of
`A ψ` as the energy of `ψ` tends to the lowest. -/
noncomputable def Particles.groundValue {N : ℕ} (S : Particles N) (A : ((Fin N → Space) → ℝ) → ℝ) : ℝ :=
  sSup {a | ∃ ε > 0, ∀ ψ, S.IsState ψ → S.energy ψ ≤ S.groundEnergy + ε → a ≤ A ψ}

/-- The same particles, kept inside `region` by a hard wall. -/
def Particles.confine {N : ℕ} (S : Particles N) (region : Set Space) : Particles N :=
  S.restrict fun ψ => ∀ x, ψ x ≠ 0 → ∀ i, x i ∈ region

noncomputable def nuclei : List (ℝ × Space) :=
  [(6, !₂[-0.046, -0.4, 0]), (2, !₂[0.273, 1.465, 0]), (2, !₂[-0.012, -2.218, 0]),
   (1, !₂[-0.247, 3.906, 0])]

def region : Set Space :=
  {r | (r 0 / 1.3) ^ 2 + (r 1 / 5.3) ^ 2 + (r 2 / 0.8) ^ 2 < 1}

noncomputable def quantity : ℝ :=
  ((molecule 6 3 nuclei).confine region).groundEnergy

def Claim (bound : ℝ) : Prop :=
  bound ≤ quantity
```

## Numerical facts

These assertions were checked in ball arithmetic. The proof assumes them, as the proposition `Facts` about exact real numbers, with their definitions in the namespace `Numerics`. A body of `...` stands for an array in the certificate.

```python
def ZZ(a: Nat) -> Real:
    return real(6) if a == 0 else real(2) if a == 1 else real(2) if a == 2 else real(1)
def X0(a: Nat) -> Real:
    return real(-0.046) if a == 0 else real(0.273) if a == 1 else real(-0.012) if a == 2 else real(-0.247)
def X1(a: Nat) -> Real:
    return real(-0.4) if a == 0 else real(1.465) if a == 1 else real(-2.218) if a == 2 else real(3.906)
def X2(a: Nat) -> Real:
    return real(0) if a == 0 else real(0) if a == 1 else real(0) if a == 2 else real(0)
def XX(a: Nat, k: Nat) -> Real:
    return X0(a) if k == 0 else X1(a) if k == 1 else X2(a)
EN = sum(ZZ(a)*ZZ(b)/sqrt(sum((XX(a,k)-XX(b,k))**2 for k in range(3))) for a in range(4) for b in range(a))
def dn(a: Nat, x: Real, y: Real, z: Real) -> Real:
    return sqrt((x-X0(a))**2+(y-X1(a))**2+(z-X2(a))**2)

def kk(a: Nat) -> Real:
    return real(0) if a == 0 else real(2.009) if a == 1 else real(-2.088) if a == 2 else real(4.477)
def bb(a: Nat) -> Real:
    return real(0) if a == 0 else real(-1.587) if a == 1 else real(-3.245) if a == 2 else real(-9.831)
def zz(a: Nat) -> Real:
    return real(6.113) if a == 0 else real(2.167) if a == 1 else real(2.159) if a == 2 else real(1.5)
def qq(a: Nat) -> Real:
    return real(1.452) if a == 0 else real(1.427) if a == 1 else real(0.34) if a == 2 else real(2.408)
def yy(a: Nat) -> Real:
    return real(-1.9) if a == 0 else real(-1.2) if a == 1 else real(0.2) if a == 2 else real(0.9)
def ee(a: Nat) -> Real:
    return zz(a)**2/8 if a == 0 else zz(a)**2/2
def pp(a: Nat, y: Real, d: Real) -> Real:
    return 1/sum(exp(2*((kk(b)-kk(a))*y+bb(b)-bb(a)+abs(kk(b)-kk(a))*d)) for b in range(4))
def gr(l: Real, d: Real, i: Nat) -> Real:
    return l+(2*real(i)+1)*d
@table(4,2650)
def AA(a: Nat, j: Nat) -> Real:
    return zz(a)*pp(a,gr(-5.3,0.002,j),0.002)-ZZ(a)
def BF(y: Real) -> Real:
    return sum(pp(a,y,-0.002)*(ee(a)+sum(pp(b,y,-0.002)*((kk(a)-kk(b))**2/4) for b in range(4))) for a in range(4))
@table(2650)
def BB(j: Nat) -> Real:
    return BF(gr(-5.3,0.002,j))
def TT(A: Real, r: Real) -> Real:
    return A/(r+0.0143) if 0 < A else A/(r-0.0143)
def rr(a: Nat, i: Nat, j: Nat, k: Nat) -> Real:
    return dn(a,gr(-1.3,0.01,i),gr(-5.3,0.002,j),gr(-0.8,0.01,k))
def GG(x: Real, y: Real, z: Real) -> Real:
    return sum(qq(a)*exp(-0.31*(sqrt(x**2+(y-yy(a))**2+z**2)+0.0143)**2) for a in range(4))
assert all(0 < AA(a,j) or 0.0143 < rr(a,i,j,k) for j in range(2650) for i in range(130) for k in range(80) for a in range(4))
assert all(-5.3015 < sum(TT(AA(a,j),rr(a,i,j,k)) for a in range(4))-BB(j)+1.135*GG(gr(-1.3,0.01,i),gr(-5.3,0.002,j),gr(-0.8,0.01,k)) for j in range(2650) for i in range(130) for k in range(80))
assert all((0.093+1.135*exp(-0.31*(real(i)/1000)**2))*((real(i)+1)/1000) < 1 for i in range(10600))
QQ = sum(qq(a)*exp(-0.31*(yy(a)-yy(b))**2)*qq(b) for a in range(4) for b in range(4))
assert -55.615 < 6*(-5.3015)-0.75*zz(0)**2+15*0.093-1.135*(3+QQ/2)+EN

def RR(a: Nat) -> Real:
    return real(0.7968) if a == 0 else real(0.7378) if a == 1 else real(0.7246)
def CC(a: Nat) -> Real:
    return real(-8.7783) if a == 0 else real(14.211) if a == 1 else real(-5.5699) if a == 2 else real(-7.5405) if a == 3 else real(5.9017) if a == 4 else real(-1.0726) if a == 5 else real(0.6759) if a == 6 else real(-0.6429) if a == 7 else real(0.6803) if a == 8 else real(-0.2368) if a == 9 else real(-1.1457) if a == 10 else real(0.6916) if a == 11 else real(-0.6743) if a == 12 else real(0.7656) if a == 13 else real(-0.2763)
def cf(a: Nat, i: Nat) -> Real:
    return -sum(CC(5*a+j)*RR(a)**(j+1) for j in range(5)) if i == 0 else CC(5*a+(i-1))
def mo(a: Nat, n: Nat) -> Real:
    return 4*pi*RR(a)**(n+3)/(real(n)+3)
@table(3)
def nr(a: Nat) -> Real:
    return sum(cf(a,i)*cf(a,j)*mo(a,i+j) for i in range(6) for j in range(6))
def cn(a: Nat, i: Nat) -> Real:
    return cf(a,i)/sqrt(nr(a))
def cd(a: Nat, i: Nat) -> Real:
    return cn(a,i+1)*(real(i)+1)
def pa(a: Nat, n: Nat) -> Real:
    return 4*pi*RR(a)**(n+2)/(real(n)+2)
def pb(n: Nat) -> Real:
    return 4*pi/(real(n)+3)-4*pi/(real(n)+2)
def ki(a: Nat) -> Real:
    return sum(cd(a,i)*cd(a,j)*mo(a,i+j) for i in range(5) for j in range(5))
def dd(a: Nat, b: Nat) -> Real:
    return dn(a,X0(b),X1(b),X2(b))
def va(a: Nat, b: Nat) -> Real:
    return sum(cn(a,i)*cn(a,j)*pa(a,i+j) for i in range(6) for j in range(6)) if a == b else 1/dd(a,b)
def JJ(a: Nat, b: Nat) -> Real:
    return sum(cn(a,i)*cn(a,j)*sum(cn(a,k)*cn(a,l)*(pa(a,k+l)*mo(a,i+j)+pb(k+l)*mo(a,i+j+(k+l+2))) for k in range(6) for l in range(6)) for i in range(6) for j in range(6)) if a == b else 1/dd(a,b)
assert all(0 < nr(a) for a in range(3))
assert all(a == b or RR(a)+RR(b) < dd(a,b) for a in range(3) for b in range(4))
assert show(EN+2*sum(ki(a)/2-sum(ZZ(b)*va(a,b) for b in range(4)) for a in range(3))+2*sum(JJ(a,b) for a in range(3) for b in range(3))-sum(JJ(a,a) for a in range(3))) < -17.128
```

The calls to `show` printed:

```text
[-17.13105807930611837934238 +/- 3.75e-24]
```

## Proof

Comments that start with `-->` or `/->` are Lean's own output: what is new in the first goal and its hypotheses before the next tactic, apart from very long entries. In them, … is a subterm that hasn't changed since that goal or hypothesis was last shown.

```lean
-- Left out here: 1242 repetitive declarations (Config, unit, unitOf, …, admits_confined).
section
open QM Numerics Finset
noncomputable def nu (a:ℕ) : Space := !₂[X0 a,X1 a,X2 a]
lemma nuc : nuclei = nucleiOf 4 ZZ XX := rfl
lemma nrep : nuclearRepulsion nuclei = EN := by rw [nuc,nuclearRepulsion_nucleiOf]; /-> ⊢ ∑ a ∈ range 4, ∑ b ∈ range a, ZZ a * ZZ b / √(∑ k ∈ range 3, (XX a k - XX b k) ^ 2) = EN -/ rfl
lemma nsum (x:Space) : (nuclei.map fun n => n.1/‖x-n.2‖).sum = ∑ a∈range 4, ZZ a/‖x-nu a‖ := by
  rw [nuc,sum_nucleiOf]; /-> ⊢ ∑ a ∈ range 4, (ZZ a, !₂[XX a 0, XX a 1, XX a 2]).1 / ‖x - (ZZ a, !₂[XX a 0, XX a 1, XX a 2]).2‖ = ∑ a ∈ range 4, ZZ a / ‖x - nu a‖ -/ rfl
lemma nsq (x y:Space) : ‖x-y‖^2=(x 0-y 0)^2+(x 1-y 1)^2+(x 2-y 2)^2 := by
  simp [EuclideanSpace.norm_sq_eq,Fin.sum_univ_three]
lemma nrt (x y:Space) : ‖x-y‖=√((x 0-y 0)^2+(x 1-y 1)^2+(x 2-y 2)^2) := by
  rw [←nsq,Real.sqrt_sq (norm_nonneg _)]
end

-- Module Lo
def Lo.Facts : Prop :=
  (∀ «j» : ℕ, «j» < (2650 : ℕ) → (∀ «i» : ℕ, «i» < (130 : ℕ) → (∀ «k» : ℕ, «k» < (80 : ℕ) → (∀ «a» : ℕ, «a» < (4 : ℕ) → (((0 : ℝ) < (Numerics.«AA» «a» «j»)) ∨ ((0.0143 : ℝ) < (Numerics.«rr» «a» «i» «j» «k»))))))) ∧
  (∀ «j» : ℕ, «j» < (2650 : ℕ) → (∀ «i» : ℕ, «i» < (130 : ℕ) … (the rest restates the numerics in Lean)
section
open QM Numerics Finset
noncomputable section
namespace LB
def S (y:ℝ) := ∑ a∈range 4, Real.exp (2*(kk a*y+bb a))
lemma Sp (y) : 0<S y := sum_pos (fun _ _=>Real.exp_pos _) (by simp)
def ch (a:ℕ) (y:ℝ) := Real.exp (kk a*y+bb a-Real.log (S y)/2)
lemma ch2 (a y) : ch a y^2=Real.exp (2*(kk a*y+bb a))/S y := by
  rw [←Real.exp_log (Sp y),←Real.exp_sub,ch,sq,←Real.exp_add]; congr 1; /-> ⊢ kk a * y + bb a - Real.log (S y) / 2 + (kk a * y + bb a - Real.log (S y) / 2) = 2 * (kk a * y + bb a) - Real.log (S y) -/ ring
lemma ch1 (y) : ∑ a∈range 4,ch a y^2=1 := by
  simp only [ch2,←sum_div]; /-> ⊢ (∑ i ∈ range 4, Real.exp (2 * (kk i * y + bb i))) / S y = 1 -/ exact div_self (Sp y).ne'
lemma chle {a} (h:a∈range 4) (y) : ch a y^2≤1 := by
  rw [←ch1 y]; /-> ⊢ ch a y ^ 2 ≤ ∑ a ∈ range 4, ch a y ^ 2 -/ exact single_le_sum (f:=fun a=>ch a y^2) (fun _ _=>sq_nonneg _) h
lemma sm (a) : ContDiff ℝ (⊤:ℕ∞) fun x:Space=>ch a (x 1) := by
  have : ContDiff ℝ (⊤:ℕ∞) fun x:Space=>Real.log (S (x 1)) :=
    ContDiff.log (by unfold S; fun_prop) fun x=>(Sp _).ne'
  exact (ContDiff.sub (by fun_prop) (this.div_const 2)).exp
lemma slo {a} (h:a∈range 4) : Slow fun x:Space=>ch a (x 1) :=
  .of_bounded (sm a).continuous.measurable 1 fun x=>(sq_le_one_iff_abs_le_one _).1 (chle h _)
lemma der (a y) : HasDerivAt (ch a) (ch a y*(kk a-∑ b∈range 4,ch b y^2*kk b)) y := by
  have l (a) := ((hasDerivAt_id' y).const_mul (kk a)).add_const (bb a)
  --> l : ∀ (a : ℕ), HasDerivAt (fun x => kk a * x + bb a) (kk a * 1) y
  have s : HasDerivAt S _ y := HasDerivAt.fun_sum (u:=range 4) fun a _=>((l a).const_mul 2).exp
  --> s : HasDerivAt S (∑ i ∈ range 4, Real.exp (2 * (kk i * y + bb i)) * (2 * (kk i * 1))) y
  refine (((l a).fun_sub ((s.log (Sp y).ne').div_const 2)).exp).congr_deriv ?_
  --> ⊢ Real.exp (kk a * y + bb a - Real.log (S y) / 2) * (kk a * 1 - (∑ i ∈ range 4, Real.exp (2 * (kk i * y + bb i)) * (2 * (kk i * 1))) / S y / 2) = ch a y * …
  congr 1; simp only [ch2,sum_range_succ,sum_range_zero]; ring
def va' (a y) := ∑ b∈range 4,ch b y^2*((kk a-kk b)^2/4)
lemma var (y) : ∑ a∈range 4,(ch a y*(kk a-∑ b∈range 4,ch b y^2*kk b))^2=2*∑ a∈range 4,ch a y^2*va' a y := by
  have h:=ch1 y
  --> h : ∑ a ∈ range 4, ch a y ^ 2 = 1
  simp only [va',mul_pow,sum_range_succ,sum_range_zero] at *
  --> h : 0 + ch 0 y ^ 2 + ch 1 y ^ 2 + ch 2 y ^ 2 + ch 3 y ^ 2 = 1  ⊢ (long)
  rw [show ch 0 y^2=1-ch 1 y^2-ch 2 y^2-ch 3 y^2 by linarith]; ring
def W (x:Space) := ∑ a∈range 4,(zz a*ch a (x 1)^2*(1/‖x-nu a‖)-ch a (x 1)^2*(ee a+va' a (x 1)))
@[fun_prop] lemma wW : Weight W := by
  refine Weight.sum _ fun a h=>?_
  --> a : ℕ;  h : a ∈ range 4
  --> ⊢ Weight fun x => zz a * ch a (x.ofLp 1) ^ 2 * (1 / ‖x - nu a‖) - ch a (x.ofLp 1) ^ 2 * (ee a + va' a (x.ofLp 1))
  have h1:=(slo h).pow 2
  --> h1 : Slow fun x => ch a (x.ofLp 1) ^ 2
  have h2: Slow fun x:Space=>va' a (x 1) := Slow.sum _ fun b h=>((slo h).pow 2).mul (.const _)
  have (f g:Space→ℝ) (hf:Slow f) (hg:Slow g) : Weight fun x=>zz a*f x*(1/‖x-nu a‖)-f x*(ee a+g x) := by fun_prop
  exact this _ _ h1 h2
lemma zp (a) : 0<zz a := by unfold zz; /-> ⊢ 0 < if a = 0 then 6.113 else if a = 1 then 2.167 else if a = 2 then 2.159 else 1.5 -/ split_ifs <;> norm_num
def hy (x:Space) := hydrogenState (zz 0) (0,0,0) (x-nu 0)
lemma mem : ((0,0,0):ℕ×ℤ×ℕ)∈hydrogenShells 1 := by simp [hydrogenShells]
@[fun_prop] lemma thy : Trial hy := (trial_hydrogenState (zp 0) mem).comp (by fun_prop)
def f (x:Space) := hy x*ch 0 (x 1)
@[fun_prop] lemma rf : Rapid f := by
  have (g:Space→ℝ) (hg:Slow g) : Rapid fun x=>hy x*g x := by have:=thy.rapid; /-> this : Rapid hy -/ fun_prop
  exact this _ (slo (by simp))
lemma nf : ∫ x,f x^2≤1 := by
  have h : ∫ x,hy x^2=1 := by
    unfold hy; rw [integral_sub_right_eq_self (fun x=>hydrogenState (zz 0) (0,0,0) x^2)]
    --> ⊢ ∫ (x : Space), hydrogenState (zz 0) (0, 0, 0) x ^ 2 ∂volume = 1
    simpa [sq] using hydrogenState_orthonormal (zp 0) mem mem
  rw [←h]; refine integral_mono (by fun_prop) (by fun_prop) fun x=>?_
  --> x : Space  ⊢ f x ^ 2 ≤ hy x ^ 2
  simp only [f,mul_pow]; /-> ⊢ hy x ^ 2 * ch 0 (x.ofLp 1) ^ 2 ≤ hy x ^ 2 -/ exact mul_le_of_le_one_right (sq_nonneg _) (chle (by simp) _)
def den (a) (u:Space→ℝ) (x:Space) := gradSq u x/2-zz a*(1/‖x-nu a‖*u x^2)+ee a*u x^2
lemma iden (a) {u} (h:Test u) : Integrable (den a u) := by have:=h.trial; unfold den; /-> this : Trial u  ⊢ Integrable (fun x => gradSq u x / 2 - zz a * (1 / ‖x - nu a‖ * u x ^ 2) + ee a * u x ^ 2) volume -/ fun_prop
lemma bden (a) {u} (h:Test u) : (if a=0 then -(3/8*zz 0^2*(∫ x,hy x*u x)^2) else 0)≤∫ x,den a u x := by
  have t:=h.trial
  --> t : Trial u
  unfold den
  --> ⊢ … ≤ ∫ (x : Space), gradSq u x / 2 - zz a * (1 / ‖x - nu a‖ * u x ^ 2) + ee a * u x ^ 2
  rw [integral_add (by fun_prop) (by fun_prop),integral_sub (by fun_prop) (by fun_prop),integral_div,integral_const_mul,integral_const_mul]
  --> ⊢ … ≤ ((∫ (a : Space), gradSq u a) / 2 - zz a * ∫ (a_1 : Space), 1 / ‖a_1 - nu a‖ * u a_1 ^ 2) + ee a * ∫ (a : Space), u a ^ 2
  unfold ee; split_ifs with e
  --> e : a = 0  ⊢ … ≤ … + zz a ^ 2 / 8 * ∫ (a : Space), u a ^ 2
  · subst e
    --> ⊢ … ≤ ((∫ (a : Space), gradSq u a) / 2 - zz 0 * ∫ (a : Space), 1 / ‖a - nu 0‖ * u a ^ 2) + zz 0 ^ 2 / 8 * ∫ (a : Space), u a ^ 2
    have g:=hydrogen_gap (zp 0) (nu 0) h
    --> g : (-zz 0 ^ 2 / 8 * ∫ (x : Space), u x ^ 2) - 3 * zz 0 ^ 5 / (8 * Real.pi) * (∫ (x : Space), Real.exp (-zz 0 * ‖x - nu 0‖) * u x) ^ 2 ≤ form₁ (fun x => -zz 0 / ‖x - nu 0‖) u u
    rw [form₁_self (by fun_prop) t] at g
    --> g : … ≤ (∫ (x : Space), gradSq u x) / 2 + ∫ (x : Space), -zz 0 / ‖x - nu 0‖ * u x ^ 2
    simp only [div_eq_mul_one_div (-zz 0),mul_assoc,integral_const_mul] at g
    --> g : … ≤ (∫ (x : Space), gradSq u x) / 2 + -zz 0 * ∫ (a : Space), 1 / ‖a - nu 0‖ * u a ^ 2
    have:=zp 0
    --> this : 0 < zz 0
    simp only [hy,hydrogenState_zero this,mul_assoc,integral_const_mul,mul_pow]
    --> ⊢ -(3 / 8 * (zz 0 ^ 2 * (√(zz 0 ^ 3 / Real.pi) ^ 2 * (∫ (a : Space), Real.exp (-zz 0 * ‖a - nu 0‖) * u a) ^ 2))) ≤ …
    rw [Real.sq_sqrt (by positivity)]; /-> ⊢ -(3 / 8 * (zz 0 ^ 2 * (zz 0 ^ 3 / Real.pi * …))) ≤ … -/ linear_combination g
  --> e : ¬a = 0  ⊢ 0 ≤ … + zz a ^ 2 / 2 * ∫ (a : Space), u a ^ 2
  · linarith [coulomb_le h (nu a) (zz a)]
lemma one {u} (h:Test u) : 0≤form₁ (fun x=>-W x) u u+3/8*zz 0^2*(∫ x,f x*u x)^2 := by
  have t (a) : Test fun x:Space=>ch a (x 1)*u x := ⟨(sm a).mul h.smooth,h.compact.mul_left⟩
  have b:=sum_le_sum (s:=range 4) fun a _=>bden a (t a)
  --> b : (∑ i ∈ range 4, if i = 0 then -(3 / 8 * zz 0 ^ 2 * (∫ (x : Space), hy x * (ch i (x.ofLp 1) * u x)) ^ 2) else 0) ≤ ∑ i ∈ range 4, ∫ (x : Space), den i (fun x => ch i (x.ofLp 1) * u x) x
  rw [←integral_finsetSum _ fun a _=>iden a (t a),sum_ite_eq',if_pos (by simp)] at b
  --> b : -(3 / 8 * zz 0 ^ 2 * (∫ (x : Space), hy x * (ch 0 (x.ofLp 1) * u x)) ^ 2) ≤ ∫ (a : Space), ∑ i ∈ range 4, den i (fun x => ch i (x.ofLp 1) * u x) a
  have e : form₁ (fun x=>-W x) u u=∫ x,∑ a∈range 4,den a (fun x=>ch a (x 1)*u x) x := by
    unfold form₁; congr 1; ext x
    --> x : Space  ⊢ ∑ k, pd (unit k) u x * pd (unit k) u x / 2 + (fun x => -W x) x * (u x * u x) = …
    have i (k):=ims (range 4) (χ:=fun a (x:Space)=>ch a (x 1)) (x:=x) (fun a _=>(sm a).differentiable (by simp) x) (fun _=>ch1 _) (h.differentiable x) (unit k)
    --> i : ∀ (k : Fin 3), ∑ a ∈ range 4, pd (unit k) (fun y => ch a (y.ofLp 1) * u y) x ^ 2 = pd (unit k) u x ^ 2 + (∑ a ∈ range 4, pd (unit k) (fun x => ch a (x.ofLp 1)) x ^ 2) * u x ^ 2
    have d (a k):=pd_comp (f:=fun x:Space=>x 1) (x:=x) (v:=unit k) (der a (x 1)) (by fun_prop)
    --> d : ∀ (a : ℕ) (k : Fin 3), pd (unit k) (fun y => ch a (y.ofLp 1)) x = ch a (x.ofLp 1) * (kk a - ∑ b ∈ range 4, ch b (x.ofLp 1) ^ 2 * kk b) * pd (unit k) (fun x => x.ofLp 1) x
    simp only [d,mul_pow _ (pd _ _ _),←sum_mul,var] at i
    --> i : ∀ (k : Fin 3), ∑ x_1 ∈ range 4, pd (unit k) (fun y => ch x_1 (y.ofLp 1) * u y) x ^ 2 = pd (unit k) u x ^ 2 + (2 * ∑ a ∈ range 4, ch a (x.ofLp 1) ^ 2 * va' a (x.ofLp 1)) * pd (unit k) (fun x => x.ofLp 1) x ^ 2 * u x ^ 2
    have i0:=i 0; have i1:=i 1; have i2:=i 2
    --> i0 : ∑ x_1 ∈ range 4, pd (unit 0) (fun y => ch x_1 (y.ofLp 1) * u y) x ^ 2 = pd (unit 0) u x ^ 2 + (2 * ∑ a ∈ range 4, ch a (x.ofLp 1) ^ 2 * va' a (x.ofLp 1)) * pd (unit 0) (fun x => x.ofLp 1) x ^ 2 * u x ^ 2
    --> i1 : ∑ x_1 ∈ range 4, pd (unit 1) (fun y => ch x_1 (y.ofLp 1) * u y) x ^ 2 = pd (unit 1) u x ^ 2 + (2 * ∑ a ∈ range 4, ch a (x.ofLp 1) ^ 2 * va' a (x.ofLp 1)) * pd (unit 1) (fun x => x.ofLp 1) x ^ 2 * u x ^ 2
    --> i2 : ∑ x_1 ∈ range 4, pd (unit 2) (fun y => ch x_1 (y.ofLp 1) * u y) x ^ 2 = pd (unit 2) u x ^ 2 + (2 * ∑ a ∈ range 4, ch a (x.ofLp 1) ^ 2 * va' a (x.ofLp 1)) * pd (unit 2) (fun x => x.ofLp 1) x ^ 2 * u x ^ 2
    simp [pd_coord,sum_range_succ] at i0 i1 i2
    --> i0 : pd (unit 0) (fun y => ch 0 (y.ofLp 1) * u y) x ^ 2 + pd (unit 0) (fun y => ch 1 (y.ofLp 1) * u y) x ^ 2 + pd (unit 0) (fun y => ch 2 (y.ofLp 1) * u y) x ^ 2 + pd (unit 0) (fun y => ch 3 (y.ofLp 1) * u y) x ^ 2 = pd (unit 0) u x ^ 2
    --> i1 : pd (unit 1) (fun y => ch 0 (y.ofLp 1) * u y) x ^ 2 + pd (unit 1) (fun y => ch 1 (y.ofLp 1) * u y) x ^ 2 + pd (unit 1) (fun y => ch 2 (y.ofLp 1) * u y) x ^ 2 + pd (unit 1) (fun y => ch 3 (y.ofLp 1) * u y) x ^ 2 = pd (unit 1) u x ^ 2 + 2 * (ch 0 (x.ofLp 1) ^ 2 * va' 0 (x.ofLp 1) + ch 1 (x.ofLp 1) ^ 2 * va' 1 (x.ofLp 1) + ch 2 (x.ofLp 1) ^ 2 * va' 2 (x.ofLp 1) + ch 3 (x.ofLp 1) ^ 2 * va' 3 (x.ofLp 1)) * u x ^ 2
    --> i2 : pd (unit 2) (fun y => ch 0 (y.ofLp 1) * u y) x ^ 2 + pd (unit 2) (fun y => ch 1 (y.ofLp 1) * u y) x ^ 2 + pd (unit 2) (fun y => ch 2 (y.ofLp 1) * u y) x ^ 2 + pd (unit 2) (fun y => ch 3 (y.ofLp 1) * u y) x ^ 2 = pd (unit 2) u x ^ 2
    simp only [den,W,gradSq,Fin.sum_univ_three,sum_range_succ,sum_range_zero]
    linear_combination -(i0+i1+i2)/2
  simp only [f,mul_assoc] at b ⊢; /-> b : -(3 / 8 * (zz 0 ^ 2 * …)) ≤ ∫ (a : Space), ∑ x ∈ range 4, den x (fun x_1 => ch x (x_1.ofLp 1) * u x_1) a  ⊢ 0 ≤ form₁ (fun x => -W x) u u + 3 / 8 * (zz 0 ^ 2 * (∫ (x : Space), hy x * (ch 0 (x.ofLp 1) * u x)) ^ 2) -/ linarith
lemma ppb (a) {y c d:ℝ} (h:|y-c|≤d) : pp a c d≤ch a y^2 ∧ ch a y^2≤pp a c (-d) := by
  have e : ch a y^2=1/∑ b∈range 4,Real.exp (2*(kk b*y+bb b)-2*(kk a*y+bb a)) := by
    simp only [Real.exp_sub,←sum_div,one_div_div,ch2,S]
  have k (b) : |(kk b-kk a)*(y-c)|≤|kk b-kk a| *d := by rw [abs_mul]; /-> ⊢ |kk b - kk a| * |y - c| ≤ |kk b - kk a| * d -/ gcongr
  rw [e]; unfold pp
  --> ⊢ 1 / ∑ b ∈ range 4, Real.exp (2 * ((kk b - kk a) * c + bb b - bb a + |kk b - kk a| * d)) ≤ 1 / ∑ b ∈ range 4, Real.exp (2 * (kk b * y + bb b) - 2 * (kk a * y + bb a)) ∧ 1 / ∑ b ∈ range 4, Real.exp (2 * (kk b * y + bb b) - 2 * (kk a * y + bb a)) ≤ 1 / ∑ b ∈ range 4, Real.exp (2 * ((kk b - kk a) * c + bb b - bb a + |kk b - kk a| * -d))
  constructor <;> refine one_div_le_one_div_of_le (sum_pos (fun _ _=>Real.exp_pos _) (by simp)) (sum_le_sum fun b _=>Real.exp_le_exp.2 ?_) <;> linarith [abs_le.1 (k b)]
lemma cell (l d x:ℝ) (n:ℕ) (hd:0<d) (h:l≤x) (g:x<l+2*d*n) : ∃ i<n,|x-gr l d i|≤d := by
  have p:0≤(x-l)/(2*d) := div_nonneg (by linarith) (by linarith)
  have a:=Nat.floor_le p; have b:=Nat.lt_floor_add_one ((x-l)/(2*d))
  --> a : ↑⌊(x - l) / (2 * d)⌋₊ ≤ (x - l) / (2 * d);  b : (x - l) / (2 * d) < ↑⌊(x - l) / (2 * d)⌋₊ + 1
  rw [le_div_iff₀ (by linarith)] at a; rw [div_lt_iff₀ (by linarith)] at b
  --> a : ↑⌊(x - l) / (2 * d)⌋₊ * (2 * d) ≤ x - l;  b : x - l < (↑⌊(x - l) / (2 * d)⌋₊ + 1) * (2 * d)
  refine ⟨⌊(x-l)/(2*d)⌋₊,(Nat.floor_lt p).2 ((div_lt_iff₀ (by linarith)).2 (by linarith)),abs_le.2 ?_⟩
  --> ⊢ -d ≤ x - gr l d ⌊(x - l) / (2 * d)⌋₊ ∧ x - gr l d ⌊(x - l) / (2 * d)⌋₊ ≤ d
  unfold gr; /-> ⊢ -d ≤ x - (l + (2 * ↑⌊(x - l) / (2 * d)⌋₊ + 1) * d) ∧ x - (l + (2 * ↑⌊(x - l) / (2 * d)⌋₊ + 1) * d) ≤ d -/ constructor <;> linarith
def Y (a:ℕ) : Space := !₂[0,yy a,0]
def G (x:Space) := ∑ a∈range 4,qq a*Real.exp (-0.31*‖x-Y a‖^2)
lemma pt (F:Lo.Facts) {x} (h:x∈region) (ne:∀ a,x≠nu a) : -5.3015≤W x-∑ a∈range 4,ZZ a/‖x-nu a‖+1.135*G x := by
  have h:(x 0/1.3)^2+(x 1/5.3)^2+(x 2/0.8)^2<1:=h
  have s0:=sq_nonneg (x 0); have s1:=sq_nonneg (x 1); have s2:=sq_nonneg (x 2)
  --> s0 : 0 ≤ x.ofLp 0 ^ 2;  s1 : 0 ≤ x.ofLp 1 ^ 2;  s2 : 0 ≤ x.ofLp 2 ^ 2
  have a0:=abs_lt_of_sq_lt_sq' (a:=x 0) (b:=1.3) (by norm_num [div_pow] at h ⊢; linarith) (by norm_num)
  --> a0 : -1.3 < x.ofLp 0 ∧ x.ofLp 0 < 1.3
  have a1:=abs_lt_of_sq_lt_sq' (a:=x 1) (b:=5.3) (by norm_num [div_pow] at h ⊢; linarith) (by norm_num)
  --> a1 : -5.3 < x.ofLp 1 ∧ x.ofLp 1 < 5.3
  have a2:=abs_lt_of_sq_lt_sq' (a:=x 2) (b:=0.8) (by norm_num [div_pow] at h ⊢; linarith) (by norm_num)
  --> a2 : -0.8 < x.ofLp 2 ∧ x.ofLp 2 < 0.8
  obtain ⟨i,hi,ci⟩:=cell (-1.3) 0.01 (x 0) 130 (by norm_num) a0.1.le (a0.2.trans_le (by norm_num))
  --> i : ℕ;  hi : i < 130;  ci : |x.ofLp 0 - gr (-1.3) 1e-2 i| ≤ 1e-2
  obtain ⟨j,hj,cj⟩:=cell (-5.3) 0.002 (x 1) 2650 (by norm_num) a1.1.le (a1.2.trans_le (by norm_num))
  --> j : ℕ;  hj : j < 2650;  cj : |x.ofLp 1 - gr (-5.3) 2e-3 j| ≤ 2e-3
  obtain ⟨k,hk,ck⟩:=cell (-0.8) 0.01 (x 2) 80 (by norm_num) a2.1.le (a2.2.trans_le (by norm_num))
  --> k : ℕ;  hk : k < 80;  ck : |x.ofLp 2 - gr (-0.8) 1e-2 k| ≤ 1e-2
  let c:Space:=!₂[gr (-1.3) 0.01 i,gr (-5.3) 0.002 j,gr (-0.8) 0.01 k]
  have d:‖x-c‖≤0.0143 := by
    refine le_of_sq_le_sq ?_ (by norm_num)
    --> ⊢ ‖x - c‖ ^ 2 ≤ 143e-4 ^ 2
    have q {a b:ℝ} (h:|a|≤b) : a^2≤b^2 := sq_le_sq' (abs_le.1 h).1 (abs_le.1 h).2
    rw [nsq]; /-> ⊢ (x.ofLp 0 - c.ofLp 0) ^ 2 + (x.ofLp 1 - c.ofLp 1) ^ 2 + (x.ofLp 2 - c.ofLp 2) ^ 2 ≤ 143e-4 ^ 2 -/ exact (add_le_add (add_le_add (q ci) (q cj)) (q ck)).trans (by norm_num)
  have D (p:Space) : |‖x-p‖-‖c-p‖|≤0.0143 := (abs_norm_sub_norm_le _ _).trans (by simpa using d)
  have g:GG (gr (-1.3) 0.01 i) (gr (-5.3) 0.002 j) (gr (-0.8) 0.01 k)≤G x := by
    refine sum_le_sum fun a _=>mul_le_mul_of_nonneg_left (Real.exp_le_exp.2 (mul_le_mul_of_nonpos_left (pow_le_pow_left₀ (norm_nonneg _) ?_ 2) (by norm_num))) (by unfold qq; /-> a : ℕ;  x✝ : a ∈ range 4  ⊢ 0 ≤ if a = 0 then 1.452 else if a = 1 then 1.427 else if a = 2 then 0.34 else 2.408 -/ split_ifs <;> norm_num)
    --> a : ℕ;  x✝ : a ∈ range 4
    --> ⊢ ‖x - Y a‖ ≤ √(gr (-1.3) 1e-2 i ^ 2 + (gr (-5.3) 2e-3 j - yy a) ^ 2 + gr (-0.8) 1e-2 k ^ 2) + 143e-4
    have:=sub_le_iff_le_add'.1 (abs_le.1 (D (Y a))).2
    --> this : ‖x - Y a‖ ≤ ‖c - Y a‖ + 143e-4
    rw [nrt c] at this; /-> this : ‖x - Y a‖ ≤ √((c.ofLp 0 - (Y a).ofLp 0) ^ 2 + (c.ofLp 1 - (Y a).ofLp 1) ^ 2 + (c.ofLp 2 - (Y a).ofLp 2) ^ 2) + 143e-4 -/ simpa [c,Y] using this
  have b:∑ a∈range 4,ch a (x 1)^2*(ee a+va' a (x 1))≤BB j := by
    refine sum_le_sum fun a _=>mul_le_mul (ppb a cj).2 (add_le_add le_rfl (sum_le_sum fun b _=>mul_le_mul_of_nonneg_right (ppb b cj).2 (by positivity))) (by unfold ee; positivity) ((sq_nonneg _).trans (ppb a cj).2)
  have t:∑ a∈range 4,TT (AA a j) (rr a i j k)≤∑ a∈range 4,(zz a*ch a (x 1)^2*(1/‖x-nu a‖)-ZZ a/‖x-nu a‖) := by
    refine sum_le_sum fun a ha=>?_
    --> a : ℕ;  ha : a ∈ range 4
    --> ⊢ TT (AA a j) (rr a i j k) ≤ zz a * ch a (x.ofLp 1) ^ 2 * (1 / ‖x - nu a‖) - ZZ a / ‖x - nu a‖
    have r:‖c-nu a‖=rr a i j k := nrt _ _
    have e:=abs_le.1 (D (nu a)); rw [r] at e
    --> e : -143e-4 ≤ ‖x - nu a‖ - rr a i j k ∧ ‖x - nu a‖ - rr a i j k ≤ 143e-4
    have p:=norm_sub_pos_iff.2 (ne a)
    --> p : 0 < ‖x - nu a‖
    trans AA a j/‖x-nu a‖
    --> ⊢ TT (AA a j) (rr a i j k) ≤ AA a j / ‖x - nu a‖
    · unfold TT; split_ifs with s
      --> s : 0 < AA a j  ⊢ AA a j / (rr a i j k + 143e-4) ≤ AA a j / ‖x - nu a‖
      · exact div_le_div_of_nonneg_left s.le p (by linarith only [e.2])
      --> s : ¬0 < AA a j  ⊢ AA a j / (rr a i j k - 143e-4) ≤ AA a j / ‖x - nu a‖
      · have:=(F.1 j hj i hi k hk a (mem_range.1 ha)).resolve_left s
        --> this : 143e-4 < rr a i j k
        rw [div_le_div_iff₀ (sub_pos.2 this) p]
        --> ⊢ AA a j * ‖x - nu a‖ ≤ AA a j * (rr a i j k - 143e-4)
        exact mul_le_mul_of_nonpos_left (by linarith only [e.1]) (not_lt.1 s)
    --> ⊢ AA a j / ‖x - nu a‖ ≤ zz a * ch a (x.ofLp 1) ^ 2 * (1 / ‖x - nu a‖) - ZZ a / ‖x - nu a‖
    · rw [mul_one_div,←sub_div]; unfold AA; have:=zp a; gcongr; /-> this : 0 < zz a  ⊢ pp a (gr (-5.3) 2e-3 j) 2e-3 ≤ ch a (x.ofLp 1) ^ 2 -/ exact (ppb a cj).1
  rw [sum_sub_distrib] at t; rw [W,sum_sub_distrib]
  --> t : … ≤ ∑ x_1 ∈ range 4, zz x_1 * ch x_1 (x.ofLp 1) ^ 2 * (1 / ‖x - nu x_1‖) - ∑ x_1 ∈ range 4, ZZ x_1 / ‖x - nu x_1‖
  --> ⊢ -5.3015 ≤ ∑ x_1 ∈ range 4, zz x_1 * ch x_1 (x.ofLp 1) ^ 2 * (1 / ‖x - nu x_1‖) - ∑ x_1 ∈ range 4, ch x_1 (x.ofLp 1) ^ 2 * (ee x_1 + va' x_1 (x.ofLp 1)) - ∑ a ∈ range 4, ZZ a / ‖x - nu a‖ + 1.135 * G x
  linarith only [g,b,t,F.2.1 j hj i hi k hk]
lemma rep (F:Lo.Facts) {x y} (h:x∈region) (g:y∈region) (n:x≠y) : 0.093+1.135*Real.exp (-0.31*‖x-y‖^2)≤1/‖x-y‖ := by
  have b {x:Space} (h:(x 0/1.3)^2+(x 1/5.3)^2+(x 2/0.8)^2<1) : ‖x‖<5.3 := by
    have:=nsq x 0; simp at this
    --> this : ‖x‖ ^ 2 = x.ofLp 0 ^ 2 + x.ofLp 1 ^ 2 + x.ofLp 2 ^ 2
    exact (abs_lt_of_sq_lt_sq' (by norm_num [div_pow] at h ⊢; linarith [sq_nonneg (x 0),sq_nonneg (x 2)]) (by norm_num)).2
  obtain ⟨i,hi,c⟩:=cell 0 0.0005 ‖x-y‖ 10600 (by norm_num) (norm_nonneg _) (by push_cast; /-> ⊢ ‖x - y‖ < 0 + 2 * 5e-4 * 10600 -/ linarith [b h,b g,norm_sub_le x y])
  --> i : ℕ;  hi : i < 10600;  c : |‖x - y‖ - gr 0 5e-4 i| ≤ 5e-4
  rw [gr,abs_le] at c
  --> c : -5e-4 ≤ ‖x - y‖ - (0 + (2 * ↑i + 1) * 5e-4) ∧ ‖x - y‖ - (0 + (2 * ↑i + 1) * 5e-4) ≤ 5e-4
  rw [le_div_iff₀ (norm_sub_pos_iff.2 n)]; refine le_trans ?_ (F.2.2.1 i hi).le
  --> ⊢ (93e-3 + …) * ‖x - y‖ ≤ (93e-3 + 1.135 * Real.exp (-0.31 * (↑i / 1000) ^ 2)) * ((↑i + 1) / 1000)
  simp only [neg_mul]; /-> ⊢ (93e-3 + 1.135 * Real.exp (-(0.31 * ‖x - y‖ ^ 2))) * ‖x - y‖ ≤ (93e-3 + 1.135 * Real.exp (-(0.31 * (↑i / 1000) ^ 2))) * ((↑i + 1) / 1000) -/ gcongr <;> linarith
lemma low (F:Lo.Facts) (ψ) (h:((molecule 6 3 nuclei).confine region).IsState ψ) : -55.615≤(molecule 6 3 nuclei).energy ψ := by
  obtain ⟨s,c,⟨P,R⟩,n⟩:=h
  --> s : ContDiff ℝ (↑⊤) ψ;  c : HasCompactSupport ψ;  n : ∫ (x : Fin 6 → Space), ψ x ^ 2 = 1
  --> P : (molecule 6 3 nuclei).Allowed ψ;  R : ∀ (x : Fin 6 → Space), ψ x ≠ 0 → ∀ (i : Fin 6), x i ∈ region
  have t:Test ψ:=⟨s,c⟩
  have tr:=t.trial
  --> tr : Trial ψ
  have k (s):=filling_squares (t:=range 1) (w:=fun _=>3/8*zz 0^2) (f:=fun _=>f) (e:=0) (v:=fun x=>-W x) s (by norm_num:3≤6) P t (by fun_prop) (fun _ _=>rf) (fun _ _=>by positivity) (fun u h=>by simpa using one h)
  --> k : ∀ (s : ℕ), (↑(spinCount 6 3 s) * 0 - ∑ a ∈ range 1, 3 / 8 * zz 0 ^ 2 * ∫ (y : Space), f y ^ 2) * ∫ (x : Config 6), ψ x ^ 2 ≤ ∑ i with spin 3 i = s, ((∫ (x : Config 6), gradSqOf i ψ x) / 2 + ∫ (x : Config 6), -W (x i) * ψ x ^ 2)
  have a:=add_spins (k 0) (k 1)
  --> a : ((↑(spinCount 6 3 0) * 0 - ∑ a ∈ range 1, 3 / 8 * zz 0 ^ 2 * ∫ (y : Space), f y ^ 2) * ∫ (x : Config 6), ψ x ^ 2) + (↑(spinCount 6 3 1) * 0 - ∑ a ∈ range 1, 3 / 8 * zz 0 ^ 2 * ∫ (y : Space), f y ^ 2) * ∫ (x : Config 6), ψ x ^ 2 ≤ ∑ i, ((∫ (x : Config 6), gradSqOf i ψ x) / 2 + ∫ (x : Config 6), -W (x i) * ψ x ^ 2)
  simp only [n,sum_range_one,sum_add_distrib,neg_mul,integral_neg,sum_neg_distrib] at a
  --> a : (↑(spinCount 6 3 0) * 0 - …) * 1 + (↑(spinCount 6 3 1) * 0 - …) * 1 ≤ ∑ x, (∫ (x_1 : Config 6), gradSqOf x ψ x_1) / 2 + -∑ x, ∫ (a : Config 6), W (a x) * ψ a ^ 2
  have w:=(regular_molecule 6 3 nuclei).weight
  --> w : Weight (molecule 6 3 nuclei).potential
  have I (i:Fin 6) : Integrable fun x:Config 6=>W (x i)*ψ x^2 := by have:=wW; /-> this : Weight W -/ fun_prop
  have J:=integrable_finsetSum univ fun i _=>I i
  --> J : Integrable (fun a => ∑ i, W (a i) * ψ a ^ 2) volume
  have b:∫ x,((-55.615+0.75*zz 0^2)*ψ x^2-∑ i,W (x i)*ψ x^2)≤∫ x,(molecule 6 3 nuclei).potential x*ψ x^2 := by
    refine integral_mono_ae (Integrable.sub (by fun_prop) J) (by fun_prop) ?_
    --> ⊢ (fun x => …) ≤ᵐ[volume] fun x => …
    have z:∀ᵐ y:Space,∀ a,y≠nu a := ae_all_iff.2 fun a=>by simp [ae_iff]
    filter_upwards [ae_distinct,ae_all_iff.2 fun i:Fin 6=>ae_particle z i] with x d e
    --> x : Fin 6 → Space;  d : ∀ (i j : Fin 6), i ≠ j → x i ≠ x j;  e : ∀ (i : Fin 6) (a : ℕ), x i ≠ nu a
    --> ⊢ (-55.615 + 0.75 * zz 0 ^ 2) * ψ x ^ 2 - ∑ i, W (x i) * ψ x ^ 2 ≤ (molecule 6 3 nuclei).potential x * ψ x ^ 2
    by_cases o:ψ x=0
    --> o : ψ x = 0
    · simp [o]
    --> o : ¬ψ x = 0
    rw [←sum_mul,←sub_mul]; refine mul_le_mul_of_nonneg_right ?_ (sq_nonneg _)
    --> ⊢ -55.615 + 0.75 * zz 0 ^ 2 - ∑ i, W (x i) ≤ (molecule 6 3 nuclei).potential x
    have p:=sum_le_sum (s:=univ) fun i _=>pt F (R x o i) (e i)
    --> p : ∑ i, -5.3015 ≤ ∑ i, (W (x i) - ∑ a ∈ range 4, ZZ a / ‖x i - nu a‖ + 1.135 * G (x i))
    have q:=sum_le_sum (s:=univ) fun i _=>sum_le_sum (s:=Iio i) fun j hj=>rep F (R x o i) (R x o j) (d i j (mem_Iio.1 hj).ne')
    --> q : ∑ i, ∑ i_1 < i, (93e-3 + 1.135 * Real.exp (-0.31 * ‖x i - x i_1‖ ^ 2)) ≤ ∑ i, ∑ i_1 < i, 1 / ‖x i - x i_1‖
    have r:=(posKernel_gaussian (a:=0.31) (by norm_num)).onsager x (range 4) qq Y
    --> r : ∑ i, (∑ a ∈ range 4, qq a * Real.exp (-0.31 * ‖x i - Y a‖ ^ 2) - Real.exp (-0.31 * ‖x i - x i‖ ^ 2) / 2) - (∑ a ∈ range 4, ∑ b ∈ range 4, qq a * Real.exp (-0.31 * ‖Y a - Y b‖ ^ 2) * qq b) / 2 ≤ ∑ i, ∑ j < i, Real.exp (-0.31 * ‖x i - x j‖ ^ 2)
    have y (a b) : ‖Y a-Y b‖^2=(yy a-yy b)^2 := by rw [nsq]; /-> ⊢ ((Y a).ofLp 0 - (Y b).ofLp 0) ^ 2 + ((Y a).ofLp 1 - (Y b).ofLp 1) ^ 2 + ((Y a).ofLp 2 - (Y b).ofLp 2) ^ 2 = (yy a - yy b) ^ 2 -/ simp [Y]
    have m:∑ i:Fin 6,∑ j∈Iio i,(0.093:ℝ)=15*0.093 := by simp [Fin.sum_univ_succ]; /-> ⊢ 93e-3 + ((1 + 1) * 93e-3 + ((1 + 1 + 1) * 93e-3 + ((1 + 1 + 1 + 1) * 93e-3 + (1 + 1 + 1 + 1 + 1) * 93e-3))) = 15 * 93e-3 -/ norm_num
    have l:=F.2.2.2
    --> l : -55.615 < 6 * -5.3015 - 0.75 * zz 0 ^ 2 + 15 * 93e-3 - 1.135 * (3 + QQ / 2) + EN ∧ True
    simp only [sum_add_distrib,m,←mul_sum] at q
    --> q : 15 * 93e-3 + 1.135 * ∑ i, ∑ i_1 < i, Real.exp (-0.31 * ‖x i - x i_1‖ ^ 2) ≤ ∑ i, ∑ i_1 < i, 1 / ‖x i - x i_1‖
    simp only [y,G,sub_self,norm_zero,zero_pow two_ne_zero,mul_zero,Real.exp_zero,sum_add_distrib,sum_sub_distrib,←mul_sum,sum_const,card_univ,Fintype.card_fin,nsmul_eq_mul,Nat.cast_ofNat] at p r
    --> p : 6 * -5.3015 ≤ ∑ x_1, W (x x_1) - ∑ x_1, ∑ a ∈ range 4, ZZ a / ‖x x_1 - nu a‖ + 1.135 * ∑ i, ∑ a ∈ range 4, qq a * Real.exp (-0.31 * ‖x i - Y a‖ ^ 2)
    --> r : ∑ x_1, ∑ a ∈ range 4, qq a * Real.exp (-0.31 * ‖x x_1 - Y a‖ ^ 2) - 6 * (1 / 2) - (∑ x ∈ range 4, ∑ x_1 ∈ range 4, qq x * Real.exp (-0.31 * (yy x - yy x_1) ^ 2) * qq x_1) / 2 ≤ …
    simp only [molecule,coulomb,nsum,nrep,sum_sub_distrib]
    --> ⊢ … ≤ ∑ x_1, ∑ j < x_1, 1 / ‖x x_1 - x j‖ - ∑ x_1, ∑ a ∈ range 4, ZZ a / ‖x x_1 - nu a‖ + EN
    unfold QQ at l
    --> l : -55.615 < … - 1.135 * (3 + (∑ a ∈ range 4, ∑ b ∈ range 4, qq a * Real.exp (-0.31 * (yy a - yy b) ^ 2) * qq b) / 2) + EN ∧ True
    linarith only [p,q,r,l]
  rw [integral_sub (by fun_prop) J,integral_const_mul,n,integral_finsetSum _ fun i _=>I i] at b
  --> b : (-55.615 + 0.75 * zz 0 ^ 2) * 1 - ∑ i, ∫ (a : Config 6), W (a i) * ψ a ^ 2 ≤ …
  rw [energy_eq w tr]
  --> ⊢ -55.615 ≤ ∑ i, (∫ (x : Config 6), gradSqOf i ψ x) / (2 * (molecule 6 3 nuclei).mass i) + ∫ (x : Fin 6 → Space), (molecule 6 3 nuclei).potential x * ψ x ^ 2
  simp only [show ∀ i,(molecule 6 3 nuclei).mass i=1 from fun _=>rfl,mul_one]
  --> ⊢ -55.615 ≤ ∑ x, (∫ (x_1 : Config 6), gradSqOf x ψ x_1) / 2 + …
  linarith [mul_le_mul_of_nonneg_left nf (sq_nonneg (zz 0))]
end LB
end
end

-- Module Up
def Up.Facts : Prop :=
  (∀ «a» : ℕ, «a» < (3 : ℕ) → ((0 : ℝ) < (Numerics.«nr» «a»))) ∧
  (∀ «a» : ℕ, «a» < (3 : ℕ) → (∀ «b» : ℕ, «b» < (4 : ℕ) → ((«a» = «b») ∨ (((Numerics.«RR» «a») + (Numerics.«RR» «b»)) < (Numerics.«dd» «a» «b»))))) ∧
  (((((Numerics.«EN» + ((2 : ℝ) * (∑ «a» ∈ Finset.range (3 : ℕ), (((Numerics.«ki» «a») / (2 : ℝ)) - (∑ «b» ∈ Finset.range (4 : ℕ), ((Numerics.«ZZ» «b») * (Numerics.«va» «a» «b»))))))) + ((2 : ℝ) * (∑ «a» ∈ Finset.range (3 : ℕ), (∑ «b» ∈ Finset.range (3 : ℕ), (Numerics.«JJ» «a» «b»))))) - (∑ «a» ∈ Finset.range (3 : ℕ), (Numerics.«JJ» «a» «a»)))) < (-(17.128 : ℝ))) ∧
  True
section
open QM Numerics Finset
noncomputable section
namespace UB
lemma Rp (a) : 0<RR a := by unfold RR; /-> ⊢ 0 < if a = 0 then 0.7968 else if a = 1 then 0.7378 else 0.7246 -/ split_ifs <;> norm_num
def m (a n:ℕ) (r:ℝ) := if r≤RR a then r^n else 0
def M (a n:ℕ) (x:Space) := m a n ‖x-nu a‖
lemma mm (a n) : Measurable (m a n) := Measurable.ite measurableSet_Iic (by fun_prop) (by fun_prop)
@[fun_prop] lemma rM (a n) : Rapid (M a n) := by
  refine ⟨(mm a n).comp (by fun_prop),fun k=>⟨(1+(‖nu a‖+RR a))^k*RR a^n,fun x=>?_⟩⟩
  --> k : ℕ;  x : Space  ⊢ (1 + ‖x‖) ^ k * |M a n x| ≤ (1 + (‖nu a‖ + RR a)) ^ k * RR a ^ n
  have:=Rp a
  --> this : 0 < RR a
  unfold M m; split_ifs with h
  --> h : ‖x - nu a‖ ≤ RR a  ⊢ (1 + ‖x‖) ^ k * |‖x - nu a‖ ^ n| ≤ (1 + (‖nu a‖ + RR a)) ^ k * RR a ^ n
  · rw [abs_of_nonneg (by positivity)]; gcongr; /-> ⊢ ‖x‖ ≤ ‖nu a‖ + RR a -/ linarith [norm_sub_norm_le x (nu a)]
  --> h : ¬‖x - nu a‖ ≤ RR a  ⊢ (1 + ‖x‖) ^ k * |0| ≤ (1 + (‖nu a‖ + RR a)) ^ k * RR a ^ n
  · simp only [abs_zero,mul_zero]; /-> ⊢ 0 ≤ (1 + (‖nu a‖ + RR a)) ^ k * RR a ^ n -/ positivity
lemma cut (a n) (g:ℝ→ℝ) : ∫ r in Set.Ioi 0,g r*m a n r=∫ r in 0..RR a,g r*r^n := by
  rw [intervalIntegral.integral_of_le (Rp a).le,←Set.Ioi_inter_Iic,←setIntegral_indicator measurableSet_Iic]
  --> ⊢ … = ∫ (x : ℝ) in Set.Ioi 0, (Set.Iic (RR a)).indicator (fun x => g x * x ^ n) x ∂volume
  simp [m,Set.indicator]
lemma pw {g:ℝ→ℝ} {a b:ℝ} (c:ℝ) (n:ℕ) (l:a≤b) (h:∀ r,a<r → r≤b → g r=c*r^n) : ∫ r in a..b,g r=c*((b^(n+1)-a^(n+1))/(n+1)) := by
  rw [←integral_pow,←intervalIntegral.integral_const_mul]
  --> ⊢ ∫ (r : ℝ) in a..b, g r = ∫ (x : ℝ) in a..b, c * x ^ n
  simp only [intervalIntegral.integral_of_le l]
  --> ⊢ ∫ (r : ℝ) in Set.Ioc a b, g r ∂volume = ∫ (x : ℝ) in Set.Ioc a b, c * x ^ n ∂volume
  exact setIntegral_congr_fun measurableSet_Ioc fun r k=>h r k.1 k.2
lemma iM (a n) : ∫ x,M a n x=mo a n := by
  unfold M
  --> ⊢ ∫ (x : Space), m a n ‖x - nu a‖ = mo a n
  rw [integral_sub_right_eq_self (fun x:Space=>m a n ‖x‖),integral_fun_norm_addHaar]
  --> ⊢ Module.finrank ℝ Space • volume.real (Metric.ball 0 1) • ∫ (y : ℝ) in Set.Ioi 0, y ^ (Module.finrank ℝ Space - 1) • m a n y = mo a n
  simp only [smul_eq_mul,cut]
  --> ⊢ Module.finrank ℝ Space • (volume.real (Metric.ball 0 1) * ∫ (r : ℝ) in 0..RR a, r ^ (Module.finrank ℝ Space - 1) * r ^ n) = mo a n
  rw [pw 1 (n+2) (Rp a).le (fun r _ _=>by simp; /-> r : ℝ;  x✝¹ : 0 < r;  x✝ : r ≤ RR a  ⊢ r ^ 2 * r ^ n = r ^ (n + 2) -/ ring)]
  --> ⊢ Module.finrank ℝ Space • (volume.real (Metric.ball 0 1) * (1 * ((RR a ^ (n + 2 + 1) - 0 ^ (n + 2 + 1)) / (↑(n + 2) + 1)))) = mo a n
  simp [Measure.real,mo]
  --> ⊢ 3 * ((ENNReal.ofReal (Real.pi * 4 / 3)).toReal * (RR a ^ (n + 2 + 1) / (↑n + 2 + 1))) = 4 * Real.pi * RR a ^ (n + 3) / (↑n + 3)
  rw [ENNReal.toReal_ofReal (by positivity)]; /-> ⊢ 3 * (Real.pi * 4 / 3 * (RR a ^ (n + 2 + 1) / (↑n + 2 + 1))) = 4 * Real.pi * RR a ^ (n + 3) / (↑n + 3) -/ ring
lemma pot (a n x) : ∫ y,M a n y*(1/‖y-x‖)=∫ r in 0..RR a,4*Real.pi*r^2/max r ‖x-nu a‖*r^n := by
  have i:Integrable fun y=>M a n y*(1/‖y-x‖) := by fun_prop
  simp only [mul_one_div,M] at *
  --> i : Integrable (fun y => m a n ‖y - nu a‖ / ‖y - x‖) volume
  --> ⊢ ∫ (y : Space), m a n ‖y - nu a‖ / ‖y - x‖ = …
  rw [newton_shells (mm a n) _ _ i,←cut]; congr 1; ext r; /-> r : ℝ  ⊢ 4 * Real.pi * r ^ 2 * m a n r / max r ‖x - nu a‖ = 4 * Real.pi * r ^ 2 / max r ‖x - nu a‖ * m a n r -/ ring
lemma pout (a n x) (h:RR a≤‖x-nu a‖) : ∫ y,M a n y*(1/‖y-x‖)=mo a n*(1/‖x-nu a‖) := by
  rw [pot,pw (4*Real.pi/‖x-nu a‖) (n+2) (Rp a).le fun r _ k=>by rw [max_eq_right (k.trans h)]; /-> r : ℝ;  x✝ : 0 < r;  k : r ≤ RR a  ⊢ 4 * Real.pi * r ^ 2 / ‖x - nu a‖ * r ^ n = 4 * Real.pi / ‖x - nu a‖ * r ^ (n + 2) -/ ring]
  --> ⊢ 4 * Real.pi / ‖x - nu a‖ * ((RR a ^ (n + 2 + 1) - 0 ^ (n + 2 + 1)) / (↑(n + 2) + 1)) = mo a n * (1 / ‖x - nu a‖)
  unfold mo; push_cast; /-> ⊢ 4 * Real.pi / ‖x - nu a‖ * (… / (↑n + 2 + 1)) = 4 * Real.pi * RR a ^ (n + 3) / (↑n + 3) * (1 / ‖x - nu a‖) -/ ring
lemma pin (a n x) (h:‖x-nu a‖≤RR a) : ∫ y,M a n y*(1/‖y-x‖)=pa a n+pb n*‖x-nu a‖^(n+2) := by
  rw [pot]; have p:=norm_nonneg (x-nu a); generalize ‖x-nu a‖=s at *
  --> s : ℝ;  h : s ≤ RR a;  p : 0 ≤ s
  --> ⊢ ∫ (r : ℝ) in 0..RR a, 4 * Real.pi * r ^ 2 / max r s * r ^ n = pa a n + pb n * s ^ (n + 2)
  have e:=pw (g:=fun r=>4*Real.pi*r^2/max r s*r^n) (4*Real.pi) (n+1) h fun r k _=>by
    --> r : ℝ;  k : s < r;  x✝ : r ≤ RR a
    --> ⊢ 4 * Real.pi * r ^ 2 / max r s * r ^ n = 4 * Real.pi * r ^ (n + 1)
    have:=p.trans_lt k
    --> this : 0 < r
    simp only [max_eq_left k.le]; field_simp; /-> ⊢ r * r ^ n = r ^ (n + 1) -/ ring
  --> e : ∫ (r : ℝ) in s..RR a, 4 * Real.pi * r ^ 2 / max r s * r ^ n = 4 * Real.pi * ((RR a ^ (n + 1 + 1) - s ^ (n + 1 + 1)) / (↑(n + 1) + 1))
  unfold pa pb
  --> ⊢ … = 4 * Real.pi * RR a ^ (n + 2) / (↑n + 2) + (4 * Real.pi / (↑n + 3) - 4 * Real.pi / (↑n + 2)) * s ^ (n + 2)
  rcases p.eq_or_lt with rfl|q
  --> h : 0 ≤ RR a;  p : 0 ≤ 0
  --> e : ∫ (r : ℝ) in 0..RR a, 4 * Real.pi * r ^ 2 / max r 0 * r ^ n = 4 * Real.pi * ((RR a ^ (n + 1 + 1) - 0 ^ (n + 1 + 1)) / (↑(n + 1) + 1))
  --> ⊢ ∫ (r : ℝ) in 0..RR a, 4 * Real.pi * r ^ 2 / max r 0 * r ^ n = … + … * 0 ^ (n + 2)
  · rw [e]; push_cast; /-> ⊢ 4 * Real.pi * ((RR a ^ (n + 1 + 1) - 0 ^ (n + 1 + 1)) / (↑n + 1 + 1)) = … -/ ring
  --> q : 0 < s
  have c:Continuous fun r=>4*Real.pi*r^2/max r s*r^n := by fun_prop (disch:=intros; /-> ⊢ max x✝ s ≠ 0 -/ positivity)
  rw [←intervalIntegral.integral_add_adjacent_intervals (c.intervalIntegrable 0 s) (c.intervalIntegrable _ _),e,pw (4*Real.pi/s) (n+2) p fun r _ k=>by rw [max_eq_right k]; /-> r : ℝ;  x✝ : 0 < r;  k : r ≤ s  ⊢ 4 * Real.pi * r ^ 2 / s * r ^ n = 4 * Real.pi / s * r ^ (n + 2) -/ ring]
  --> ⊢ 4 * Real.pi / s * ((s ^ (n + 2 + 1) - 0 ^ (n + 2 + 1)) / (↑(n + 2) + 1)) + 4 * Real.pi * ((RR a ^ (n + 1 + 1) - s ^ (n + 1 + 1)) / (↑(n + 1) + 1)) = …
  push_cast; field_simp; /-> ⊢ (↑n + 2) * ((s ^ (n + 2 + 1) - 0 ^ (n + 2 + 1)) * (↑n + 1 + 1) + s * (↑n + 2 + 1) * …) * (↑n + 3) = s * (↑n + 2 + 1) * (↑n + 1 + 1) * (RR a ^ (n + 1 + 1) * (↑n + 3) + s ^ (n + 1 + 1) * (↑n + 2 - (↑n + 3))) -/ ring
def D (a n:ℕ) (c:ℕ→ℝ) (x:Space) := ∑ i∈range n,∑ j∈range n,c i*c j*M a (i+j) x
lemma De (a n c x) : D a n c x=if ‖x-nu a‖≤RR a then (∑ i∈range n,c i*‖x-nu a‖^i)^2 else 0 := by
  unfold D M m; split_ifs
  --> h✝ : ‖x - nu a‖ ≤ RR a
  --> ⊢ ∑ x_1 ∈ range n, ∑ x_2 ∈ range n, c x_1 * c x_2 * ‖x - nu a‖ ^ (x_1 + x_2) = …
  · rw [sq,sum_mul_sum]; congr! 2; /-> a✝¹ : x✝¹ ∈ range n;  a✝ : x✝ ∈ range n  ⊢ c x✝¹ * c x✝ * ‖x - nu a‖ ^ (x✝¹ + x✝) = c x✝¹ * ‖x - nu a‖ ^ x✝¹ * (c x✝ * ‖x - nu a‖ ^ x✝) -/ ring
  --> h✝ : ¬‖x - nu a‖ ≤ RR a  ⊢ ∑ x ∈ range n, ∑ x_1 ∈ range n, c x * c x_1 * 0 = 0
  · simp
lemma isum (n) (c:ℕ→ℝ) (g:ℕ→Space→ℝ) (h:∀ k,Integrable (g k)) : ∫ x,∑ i∈range n,∑ j∈range n,c i*c j*g (i+j) x=∑ i∈range n,∑ j∈range n,c i*c j*∫ x,g (i+j) x := by
  simp (disch:=intros; fun_prop) only [integral_finsetSum,integral_const_mul]
lemma iD (a n c) : ∫ x,D a n c x=∑ i∈range n,∑ j∈range n,c i*c j*mo a (i+j) := by
  unfold D; rw [isum n c (M a) fun k=>(rM a k).integrable]; /-> ⊢ ∑ i ∈ range n, ∑ j ∈ range n, c i * c j * ∫ (x : Space), M a (i + j) x = … -/ simp only [iM]
lemma wD (a n c) (w:Space→ℝ) (h:∀ k,Integrable fun x=>M a k x*w x) : ∫ x,D a n c x*w x=∑ i∈range n,∑ j∈range n,c i*c j*∫ x,M a (i+j) x*w x := by
  rw [←isum n c _ h]; /-> ⊢ ∫ (x : Space), D a n c x * w x = ∫ (x : Space), ∑ i ∈ range n, ∑ j ∈ range n, c i * c j * (M a (i + j) x * w x) -/ simp only [D,sum_mul,mul_assoc]
def P (a:ℕ) (r:ℝ) := ∑ i∈range 6,cn a i*r^i
lemma P0 (a) : P a (RR a)=0 := by simp [P,cn,cf,sum_range_succ]; /-> ⊢ (-(CC (5 * a + 4) * RR a ^ 5) + (-(CC (5 * a + 3) * RR a ^ 4) + (-(CC (5 * a + 2) * RR a ^ 3) + (-(CC (5 * a + 1) * RR a ^ 2) + -(CC (5 * a) * RR a))))) / √(nr a) + CC (5 * a) / √(nr a) * RR a + CC (5 * a + 1) / √(nr a) * RR a ^ 2 + CC (5 * a + 2) / √(nr a) * RR a ^ 3 + CC (5 * a + 3) / √(nr a) * RR a ^ 4 + CC (5 * a + 4) / √(nr a) * RR a ^ 5 = 0 -/ ring
def f (a:ℕ) (x:Space) := P a (min ‖x-nu a‖ (RR a))
lemma f0 {a x} (h:RR a≤‖x-nu a‖) : f a x=0 := by rw [f,min_eq_right h,P0]
lemma sup {a x} (h:f a x≠0) : ‖x-nu a‖<RR a := not_le.1 (mt f0 h)
@[fun_prop] lemma tf (a) : Trial (f a) := by
  have t:Tempered (f a) := by unfold f P; /-> ⊢ Tempered fun x => ∑ i ∈ range 6, cn a i * min ‖x - nu a‖ (RR a) ^ i -/ fun_prop
  let b:ContDiffBump (nu a):=⟨RR a,RR a+1,Rp a,by linarith⟩
  have u:Test (b:Space→ℝ):=⟨b.contDiff,b.hasCompactSupport⟩
  convert u.trial.mul_tempered t using 1; ext x
  --> x : Space  ⊢ f a x = ↑b x * f a x
  by_cases h:f a x=0
  --> h : f a x = 0
  · simp [h]
  --> h : ¬f a x = 0
  rw [b.one_of_mem_closedBall (mem_closedBall_iff_norm.2 (sup h).le),one_mul]
lemma ff (a x) : f a x*f a x=D a 6 (cn a) x := by
  rw [De]; split_ifs with h
  --> h : ‖x - nu a‖ ≤ RR a  ⊢ f a x * f a x = (∑ i ∈ range 6, cn a i * ‖x - nu a‖ ^ i) ^ 2
  · rw [f,min_eq_left h,sq,P]
  --> h : ¬‖x - nu a‖ ≤ RR a  ⊢ f a x * f a x = 0
  · simp [f0 (not_le.1 h).le]
lemma kin (a) : ∫ x,gradSq (f a) x=ki a := by
  refine Eq.trans (integral_congr_ae ?_) (iD a 5 (cd a))
  --> ⊢ gradSq (f a) =ᵐ[volume] D a 5 (cd a)
  have z:∀ᵐ y:Space,y≠nu a := by simp [ae_iff]
  filter_upwards [z,measure_eq_zero_iff_ae_notMem.1 (Measure.addHaar_sphere volume (nu a) (RR a))] with x n s
  --> x : Space;  n : x ≠ nu a;  s : x ∉ Metric.sphere (nu a) (RR a)  ⊢ gradSq (f a) x = D a 5 (cd a) x
  rw [mem_sphere_iff_norm] at s
  --> s : ¬‖x - nu a‖ = RR a
  have c:ContinuousAt (fun x=>‖x-nu a‖) x := by fun_prop
  rw [De]; rcases lt_or_gt_of_ne s with h|h
  --> h : ‖x - nu a‖ < RR a
  --> ⊢ gradSq (f a) x = if ‖x - nu a‖ ≤ RR a then (∑ i ∈ range 5, cd a i * ‖x - nu a‖ ^ i) ^ 2 else 0
  · have e:f a=ᶠ[nhds x] fun x=>P a ‖x-nu a‖ := (c.eventually (gt_mem_nhds h)).mono fun y k=>congrArg (P a) (min_eq_left (le_of_lt k))
    have d (r) : HasDerivAt (P a) (∑ i∈range 5,cd a i*r^i) r := by
      refine (HasDerivAt.fun_sum (u:=range 6) fun i _=>(hasDerivAt_pow i r).const_mul (cn a i)).congr_deriv ?_
      --> ⊢ ∑ i ∈ range 6, cn a i * (↑i * r ^ (i - 1)) = ∑ i ∈ range 5, cd a i * r ^ i
      simp [sum_range_succ,cd]; /-> ⊢ cn a 1 + cn a 2 * (2 * r) + cn a 3 * (3 * r ^ 2) + cn a 4 * (4 * r ^ 3) + cn a 5 * (5 * r ^ 4) = cn a 1 + cn a 2 * (1 + 1) * r + cn a 3 * (2 + 1) * r ^ 2 + cn a 4 * (3 + 1) * r ^ 3 + cn a 5 * (4 + 1) * r ^ 4 -/ ring
    have p (k) : pd (unit k) (f a) x=(∑ i∈range 5,cd a i*‖x-nu a‖^i)*((x k-nu a k)/‖x-nu a‖) := by
      rw [←pd_norm k n,←pd_comp (f:=fun x=>‖x-nu a‖) (d _) (DifferentiableAt.norm ℝ (by fun_prop) (sub_ne_zero.2 n)),pd,e.fderiv_eq,pd]
    simp only [gradSq,p,mul_pow,div_pow,←mul_sum,←sum_div]
    --> ⊢ … * ((∑ i, (x.ofLp i - (nu a).ofLp i) ^ 2) / ‖x - nu a‖ ^ 2) = if ‖x - nu a‖ ≤ RR a then (∑ i ∈ range 5, cd a i * ‖x - nu a‖ ^ i) ^ 2 else 0
    rw [Fin.sum_univ_three,←nsq,div_self (pow_pos (norm_sub_pos_iff.2 n) 2).ne',if_pos h.le,mul_one]
  --> h : RR a < ‖x - nu a‖
  --> ⊢ gradSq (f a) x = if ‖x - nu a‖ ≤ RR a then (∑ i ∈ range 5, cd a i * ‖x - nu a‖ ^ i) ^ 2 else 0
  · have e:f a=ᶠ[nhds x] fun _=>0 := (c.eventually (lt_mem_nhds h)).mono fun y k=>f0 (le_of_lt k)
    --> e : f a =ᶠ[nhds x] fun x => 0
    simp [gradSq,pd,e.fderiv_eq,h.not_ge]
lemma ins {a x} (ha:a<3) (h:f a x≠0) : x∈region := by
  have k:=pow_le_pow_left₀ (norm_nonneg _) (sup h).le 2
  --> k : ‖x - nu a‖ ^ 2 ≤ RR a ^ 2
  rw [nsq] at k
  --> k : (x.ofLp 0 - (nu a).ofLp 0) ^ 2 + (x.ofLp 1 - (nu a).ofLp 1) ^ 2 + (x.ofLp 2 - (nu a).ofLp 2) ^ 2 ≤ RR a ^ 2
  show (x 0/1.3)^2+(x 1/5.3)^2+(x 2/0.8)^2<1
  have p:=sq_nonneg (x 0-1.6095*X0 a); have q:=sq_nonneg (x 1-1.0233*X1 a)
  --> p : 0 ≤ (x.ofLp 0 - 1.6095 * X0 a) ^ 2;  q : 0 ≤ (x.ofLp 1 - 1.0233 * X1 a) ^ 2
  have p:=sq_nonneg (x 0-169/105*X0 a); have q:=sq_nonneg (x 1-2809/2745*X1 a)
  --> p : 0 ≤ (x.ofLp 0 - 169 / 105 * X0 a) ^ 2;  q : 0 ≤ (x.ofLp 1 - 2809 / 2745 * X1 a) ^ 2
  interval_cases a <;> norm_num [nu,X0,X1,X2,RR,div_pow,Matrix.cons_val_two,-even_two] at k p q ⊢ <;> linarith
section
variable (F:Up.Facts) {a b:ℕ} (ha:a<3)
include F ha
lemma n1 : ∑ i∈range 6,∑ j∈range 6,cn a i*cn a j*mo a (i+j)=1 := by
  have p:=F.1 a ha
  --> p : 0 < nr a
  simp only [cn,div_mul_div_comm,Real.mul_self_sqrt p.le]
  --> ⊢ ∑ x ∈ range 6, ∑ x_1 ∈ range 6, cf a x * cf a x_1 / nr a * mo a (x + x_1) = 1
  simp only [div_mul_eq_mul_div,←sum_div]; /-> ⊢ (∑ i ∈ range 6, ∑ i_1 ∈ range 6, cf a i * cf a i_1 * mo a (i + i_1)) / nr a = 1 -/ exact div_self p.ne'
lemma out (x) (h:RR a≤‖x-nu a‖) : ∫ y,D a 6 (cn a) y*(1/‖y-x‖)=1/‖x-nu a‖ := by
  rw [wD _ _ _ _ fun k=>by fun_prop]
  --> ⊢ ∑ i ∈ range 6, ∑ j ∈ range 6, cn a i * cn a j * ∫ (x_1 : Space), M a (i + j) x_1 * (1 / ‖x_1 - x‖) = 1 / ‖x - nu a‖
  simp only [pout _ _ _ h,←mul_assoc,←sum_mul,n1 F ha,one_mul]
lemma far (hb:b<4) (n:a≠b) {x} (h:f a x≠0) : RR b≤‖x-nu b‖ := by
  have e:‖nu b-nu a‖=dd a b:=nrt _ _
  linarith [(F.2.1 a ha b hb).resolve_left n,sup h,norm_sub_le_norm_sub_add_norm_sub (nu b) x (nu a),norm_sub_rev x (nu b)]
lemma dis (hb:b<4) (n:a≠b) (x) : f a x*f b x=0 := by
  by_cases h:f a x=0
  --> h : f a x = 0
  · simp [h]
  --> h : ¬f a x = 0
  simp [f0 (far F ha hb n h)]
lemma att (hb:b<4) : ∫ y,D a 6 (cn a) y*(1/‖y-nu b‖)=va a b := by
  unfold va; split_ifs with n
  --> n : a = b  ⊢ … = ∑ i ∈ range 6, ∑ j ∈ range 6, cn a i * cn a j * pa a (i + j)
  · subst n; rw [wD _ _ _ _ fun k=>by fun_prop]
    --> hb : a < 4
    --> ⊢ ∑ i ∈ range 6, ∑ j ∈ range 6, cn a i * cn a j * ∫ (x : Space), M a (i + j) x * (1 / ‖x - nu a‖) = …
    simp only [pin a _ (nu a) (by simpa using (Rp a).le)]; /-> ⊢ ∑ x ∈ range 6, ∑ x_1 ∈ range 6, cn a x * cn a x_1 * (pa a (x + x_1) + pb (x + x_1) * ‖nu a - nu a‖ ^ (x + x_1 + 2)) = … -/ simp
  --> n : ¬a = b  ⊢ ∫ (y : Space), D a 6 (cn a) y * (1 / ‖y - nu b‖) = 1 / dd a b
  have e:‖nu b-nu a‖=dd a b:=nrt _ _
  rw [out F ha _ (by linarith [(F.2.1 a ha b hb).resolve_left n,Rp b]),e]
lemma h1 : form₁ (fun y=>-(nuclei.map fun n=>n.1/‖y-n.2‖).sum) (f a) (f a)=ki a/2-∑ b∈range 4,ZZ b*va a b := by
  simp only [nsum]; rw [form₁_self (by fun_prop) (tf a),kin,sub_eq_add_neg]
  --> ⊢ ki a / 2 + ∫ (x : Space), (-∑ a ∈ range 4, ZZ a / ‖x - nu a‖) * f a x ^ 2 = ki a / 2 + -∑ b ∈ range 4, ZZ b * va a b
  simp only [neg_mul,integral_neg,sum_mul]
  --> ⊢ ki a / 2 + -∫ (a_1 : Space), ∑ i ∈ range 4, ZZ i / ‖a_1 - nu i‖ * f a a_1 ^ 2 = …
  rw [integral_finsetSum _ fun b _=>by fun_prop]; congr 2
  --> ⊢ ∑ i ∈ range 4, ∫ (a_1 : Space), ZZ i / ‖a_1 - nu i‖ * f a a_1 ^ 2 = ∑ b ∈ range 4, ZZ b * va a b
  refine sum_congr rfl fun b hb=>?_
  --> b : ℕ;  hb : b ∈ range 4  ⊢ ∫ (a_1 : Space), ZZ b / ‖a_1 - nu b‖ * f a a_1 ^ 2 = ZZ b * va a b
  rw [←att F ha (mem_range.1 hb),←integral_const_mul]; congr 1; ext x; rw [←ff]; /-> x : Space  ⊢ ZZ b / ‖x - nu b‖ * f a x ^ 2 = ZZ b * (f a x * f a x * (1 / ‖x - nu b‖)) -/ ring
lemma dir (hb:b<3) : ∫ y,∫ z,(f a*f a) y*(f b*f b) z/‖y-z‖=JJ a b := by
  trans ∫ y,D a 6 (cn a) y*∫ z,D b 6 (cn b) z*(1/‖z-y‖)
  --> ⊢ … = ∫ (y : Space), D a 6 (cn a) y * ∫ (z : Space), D b 6 (cn b) z * (1 / ‖z - y‖)
  · congr 1; ext y; rw [←integral_const_mul]; congr 1; ext z
    --> y z : Space
    --> ⊢ (f a * f a) y * (f b * f b) z / ‖y - z‖ = D a 6 (cn a) y * (D b 6 (cn b) z * (1 / ‖z - y‖))
    simp only [Pi.mul_apply,ff,norm_sub_rev y]; /-> ⊢ D a 6 (cn a) y * D b 6 (cn b) z / ‖z - y‖ = D a 6 (cn a) y * (D b 6 (cn b) z * (1 / ‖z - y‖)) -/ ring
  --> ⊢ ∫ (y : Space), D a 6 (cn a) y * ∫ (z : Space), D b 6 (cn b) z * (1 / ‖z - y‖) = JJ a b
  unfold JJ; split_ifs with n
  --> n : a = b
  --> ⊢ … = ∑ i ∈ range 6, ∑ j ∈ range 6, cn a i * cn a j * ∑ k ∈ range 6, ∑ l ∈ range 6, cn a k * cn a l * (pa a (k + l) * mo a (i + j) + pb (k + l) * mo a (i + j + (k + l + 2)))
  · subst n
    --> hb : a < 3  ⊢ ∫ (y : Space), D a 6 (cn a) y * ∫ (z : Space), D a 6 (cn a) z * (1 / ‖z - y‖) = …
    have e (n y) : M a n y*(∫ z,D a 6 (cn a) z*(1/‖z-y‖))=∑ i∈range 6,∑ j∈range 6,cn a i*cn a j*(pa a (i+j)*M a n y+pb (i+j)*M a (n+(i+j+2)) y) := by
      by_cases h:‖y-nu a‖≤RR a
      --> h : ‖y - nu a‖ ≤ RR a
      · rw [wD _ _ _ _ fun k=>by fun_prop]; simp only [pin _ _ _ h,mul_sum]
        --> ⊢ ∑ x ∈ range 6, ∑ i ∈ range 6, M a n y * (cn a x * cn a i * (pa a (x + i) + pb (x + i) * ‖y - nu a‖ ^ (x + i + 2))) = …
        refine sum_congr rfl fun i _=>sum_congr rfl fun j _=>?_
        --> i : ℕ;  x✝¹ : i ∈ range 6;  j : ℕ;  x✝ : j ∈ range 6
        --> ⊢ M a n y * (cn a i * cn a j * (pa a (i + j) + pb (i + j) * ‖y - nu a‖ ^ (i + j + 2))) = …
        simp only [M,m,if_pos h]; /-> ⊢ ‖y - nu a‖ ^ n * … = cn a i * cn a j * (pa a (i + j) * ‖y - nu a‖ ^ n + pb (i + j) * ‖y - nu a‖ ^ (n + (i + j + 2))) -/ ring
      --> h : ¬‖y - nu a‖ ≤ RR a
      · simp [M,m,h]
    rw [wD _ _ _ _ fun k=>by simp only [e]; /-> k : ℕ  ⊢ Integrable (fun x => ∑ i ∈ range 6, ∑ j ∈ range 6, cn a i * cn a j * (pa a (i + j) * M a k x + pb (i + j) * M a (k + (i + j + 2)) x)) volume -/ fun_prop]
    --> ⊢ ∑ i ∈ range 6, ∑ j ∈ range 6, cn a i * cn a j * ∫ (x : Space), M a (i + j) x * ∫ (z : Space), D a 6 (cn a) z * (1 / ‖z - x‖) = …
    refine sum_congr rfl fun i _=>sum_congr rfl fun j _=>?_
    --> i : ℕ;  x✝¹ : i ∈ range 6;  j : ℕ;  x✝ : j ∈ range 6
    --> ⊢ cn a i * cn a j * ∫ (x : Space), M a (i + j) x * ∫ (z : Space), D a 6 (cn a) z * (1 / ‖z - x‖) = cn a i * cn a j * ∑ k ∈ range 6, ∑ l ∈ range 6, cn a k * cn a l * (pa a (k + l) * mo a (i + j) + pb (k + l) * mo a (i + j + (k + l + 2)))
    simp only [e]
    --> ⊢ cn a i * cn a j * ∫ (x : Space), ∑ i_1 ∈ range 6, ∑ j_1 ∈ range 6, cn a i_1 * cn a j_1 * (pa a (i_1 + j_1) * M a (i + j) x + pb (i_1 + j_1) * M a (i + j + (i_1 + j_1 + 2)) x) = …
    rw [isum 6 (cn a) (fun k y=>pa a k*M a (i+j) y+pb k*M a (i+j+(k+2)) y) fun k=>by fun_prop]
    --> ⊢ cn a i * cn a j * ∑ i_1 ∈ range 6, ∑ j_1 ∈ range 6, cn a i_1 * cn a j_1 * ∫ (x : Space), pa a (i_1 + j_1) * M a (i + j) x + … = …
    simp (disch:=fun_prop) only [integral_add,integral_const_mul,iM]
  --> n : ¬a = b
  --> ⊢ ∫ (y : Space), D a 6 (cn a) y * ∫ (z : Space), D b 6 (cn b) z * (1 / ‖z - y‖) = 1 / dd a b
  have t:=att F ha (b:=b) (by omega)
  --> t : ∫ (y : Space), D a 6 (cn a) y * (1 / ‖y - nu b‖) = va a b
  rw [va,if_neg n] at t; rw [←t]; congr 1; ext y
  --> t : ∫ (y : Space), D a 6 (cn a) y * (1 / ‖y - nu b‖) = 1 / dd a b;  y : Space
  --> ⊢ D a 6 (cn a) y * ∫ (z : Space), D b 6 (cn b) z * (1 / ‖z - y‖) = D a 6 (cn a) y * (1 / ‖y - nu b‖)
  by_cases h:f a y=0
  --> h : f a y = 0
  · simp [←ff,h]
  --> h : ¬f a y = 0
  rw [out F hb y (far F ha (by omega) n h)]
lemma exc (hb:b<3) (n:a≠b) : ∫ y,∫ z,(f a*f b) y*(f b*f a) z/‖y-z‖=0 := by
  simp [dis F ha (by omega) n]
end
lemma upp (F:Up.Facts) : ∃ ψ,Admits ((molecule 6 3 nuclei).confine region).Allowed ψ ∧ ∫ x,ψ x^2=1 ∧ (molecule 6 3 nuclei).energy ψ< -17.128 := by
  have o:Orbitals 3 f := ⟨fun a _=>tf a,fun a ha b hb=>by
    --> a : ℕ;  ha : a < 3;  b : ℕ;  hb : b < 3  ⊢ ∫ (y : Space), f a y * f b y = if a = b then 1 else 0
    split_ifs with n
    --> n : a = b  ⊢ ∫ (y : Space), f a y * f b y = 1
    · subst n; /-> hb : a < 3  ⊢ ∫ (y : Space), f a y * f a y = 1 -/ simp only [ff,iD,n1 F ha]
    --> n : ¬a = b  ⊢ ∫ (y : Space), f a y * f b y = 0
    · simp [dis F ha (by omega) n]⟩
  obtain ⟨t,p,n⟩:=occupy_spec (N:=6) o o rfl
  --> t : Trial (occupy 6 3 f f);  p : Pauli 3 (occupy 6 3 f f)
  --> n : ∫ (x : Config 6), occupy 6 3 f f x ^ 2 = 1
  refine ⟨_,admits_confined t p fun x h i=>?_,n,?_⟩
  --> x : Config 6;  h : occupy 6 3 f f x ≠ 0;  i : Fin 6  ⊢ x i ∈ region
  · by_contra k; apply h
    --> k : x i ∉ region  ⊢ occupy 6 3 f f x = 0
    have z (a) (ha:a<3) : f a (x i)=0 := by_contra fun h=>k (ins ha h)
    unfold occupy slater; rw [Matrix.det_eq_zero_of_row_eq_zero i,zero_div]
    --> ⊢ ∀ (j : Fin 6), Matrix.of (fun i k => sameSpin 3 i k * (fun i => if ↑i < 3 then f ↑i else f (↑i - 3)) k (x i)) i j = 0
    intro j; simp only [Matrix.of_apply]; /-> j : Fin 6  ⊢ sameSpin 3 i j * (if ↑j < 3 then f ↑j else f (↑j - 3)) (x i) = 0 -/ split_ifs <;> rw [z _ (by omega),mul_zero]
  --> ⊢ (molecule 6 3 nuclei).energy (occupy 6 3 f f) < -17.128
  rw [←form_self,(elements_molecule 6 3 nuclei).single o o rfl,nrep]
  have l:=F.2.2
  --> l : EN + 2 * ∑ a ∈ range 3, (ki a / 2 - ∑ b ∈ range 4, ZZ b * va a b) + 2 * ∑ a ∈ range 3, ∑ b ∈ range 3, JJ a b - ∑ a ∈ range 3, JJ a a < -17.128 ∧ True
  --> ⊢ (long)
  simp (disch:=omega) only [sum_range_succ,sum_range_zero,h1 F,dir F,exc F] at l ⊢
  --> l : EN + 2 * (0 + (ki 0 / 2 - (0 + ZZ 0 * va 0 0 + ZZ 1 * va 0 1 + ZZ 2 * va 0 2 + ZZ 3 * va 0 3)) + (ki 1 / 2 - (0 + ZZ 0 * va 1 0 + ZZ 1 * va 1 1 + ZZ 2 * va 1 2 + ZZ 3 * va 1 3)) + (ki 2 / 2 - (0 + ZZ 0 * va 2 0 + ZZ 1 * va 2 1 + ZZ 2 * va 2 2 + ZZ 3 * va 2 3))) + 2 * (0 + (0 + JJ 0 0 + JJ 0 1 + JJ 0 2) + (0 + JJ 1 0 + JJ 1 1 + JJ 1 2) + (0 + JJ 2 0 + JJ 2 1 + JJ 2 2)) - (0 + JJ 0 0 + JJ 1 1 + JJ 2 2) < -17.128 ∧ True
  --> ⊢ (long)
  linarith
end UB
end
end

-- Module Main
theorem Facts.Lo (h : _root_.Facts) : Lo.Facts :=
  ⟨h.1, h.2.1, h.2.2.1, h.2.2.2.1, trivial⟩
theorem Facts.Up (h : _root_.Facts) : Up.Facts :=
  ⟨h.2.2.2.2.1, h.2.2.2.2.2.1, h.2.2.2.2.2.2.1, trivial⟩
section
theorem main : Facts → Claim (-55.615) ∧ ¬Claim (-17.128) := by
  intro h
  --> h : Facts
  obtain ⟨ψ,a,n,e⟩:=UB.upp h.Up
  --> ψ : QM.Config 6 → ℝ;  a : QM.Admits ((molecule 6 3 nuclei).confine region).Allowed ψ
  --> n : ∫ (x : QM.Config 6), ψ x ^ 2 = 1;  e : (molecule 6 3 nuclei).energy ψ < -17.128
  have r:QM.Regular ((molecule 6 3 nuclei).confine region) := (QM.regular_molecule 6 3 nuclei).restrict a (by rw [n]; norm_num) fun t f g _ _ p q x k=>by
    --> t : ℝ;  f g : QM.Config 6 → ℝ;  x✝¹ : QM.Test f;  x✝ : QM.Test g
    --> p : ∀ (x : Fin 6 → Space), f x ≠ 0 → ∀ (i : Fin 6), x i ∈ region
    --> q : ∀ (x : Fin 6 → Space), g x ≠ 0 → ∀ (i : Fin 6), x i ∈ region;  x : Fin 6 → Space
    --> k : (fun x => t * f x + g x) x ≠ 0  ⊢ ∀ (i : Fin 6), x i ∈ region
    by_cases z:f x=0
    --> z : f x = 0
    · exact q x (by simpa [z] using k)
    --> z : ¬f x = 0
    · exact p x z
  exact ⟨r.le_groundEnergy_iff_states.2 (LB.low h.Lo),not_le.2 (r.groundEnergy_lt a (by rw [n,mul_one]; /-> ⊢ ((molecule 6 3 nuclei).confine region).energy ψ < -17.128 -/ exact e))⟩
end
```
